# Be₂²⁺: mass polarisation: bounds proved in Lean

## Problem

I want rigorous lower and upper bounds on the correlation of the electrons' momenta, which sets the specific mass shift, in the ground state of Be₂²⁺ with its nuclei 8 bohr apart. That is the mean of pᵢ · pⱼ summed over the pairs of electrons, in atomic units. The Hamiltonian is the nonrelativistic Coulomb one, with fixed point nuclei, whose positions the Lean file below gives in bohr. If the lowest level is degenerate, I want the least value over its real wave functions.

## Result

The exact value is between -109.305 and 297.568.

## The claim in Lean 4

```lean
import Mathlib

open MeasureTheory

abbrev Space := EuclideanSpace ℝ (Fin 3)

/-- `N` quantum particles: their masses, their potential energy, and a condition on their wave function. -/
structure Particles (N : ℕ) where
  mass : Fin N → ℝ
  potential : (Fin N → Space) → ℝ
  Allowed : ((Fin N → Space) → ℝ) → Prop

def Particles.IsState {N : ℕ} (S : Particles N) (ψ : (Fin N → Space) → ℝ) : Prop :=
  ContDiff ℝ (⊤ : ℕ∞) ψ ∧ HasCompactSupport ψ ∧ S.Allowed ψ ∧ ∫ x, ψ x ^ 2 = 1

noncomputable def kinetic {N : ℕ} (mass : Fin N → ℝ) (ψ : (Fin N → Space) → ℝ)
    (x : Fin N → Space) : ℝ :=
  ∑ i, ∑ k, fderiv ℝ ψ x (Pi.single i (EuclideanSpace.single k 1)) ^ 2 / (2 * mass i)

noncomputable def Particles.energy {N : ℕ} (S : Particles N) (ψ : (Fin N → Space) → ℝ) : ℝ :=
  ∫ x, (kinetic S.mass ψ x + S.potential x * ψ x ^ 2)

noncomputable def Particles.groundEnergy {N : ℕ} (S : Particles N) : ℝ :=
  sInf (S.energy '' {ψ | S.IsState ψ})

/-- The Pauli principle for electrons, of which the first `up` have spin up and the rest spin down. -/
def Pauli {N : ℕ} (up : ℕ) (ψ : (Fin N → Space) → ℝ) : Prop :=
  ∀ i j : Fin N, i ≠ j → (i.val < up ↔ j.val < up) → ∀ x, ψ (x ∘ Equiv.swap i j) = -ψ x

/-- The Coulomb energy of electrons at `x`, among nuclei given as (charge, position). -/
noncomputable def coulomb {N : ℕ} (nuclei : List (ℝ × Space)) (x : Fin N → Space) : ℝ :=
  ∑ i, ((∑ j ∈ Finset.Iio i, 1 / ‖x i - x j‖) - (nuclei.map fun n => n.1 / ‖x i - n.2‖).sum)

/-- The Coulomb repulsion of the nuclei, with each pair counted once. -/
noncomputable def nuclearRepulsion : List (ℝ × Space) → ℝ
  | [] => 0
  | n :: rest => (rest.map fun m => n.1 * m.1 / ‖n.2 - m.2‖).sum + nuclearRepulsion rest

/-- `N` electrons, `up` of them with spin up, among fixed nuclei. -/
noncomputable def molecule (N up : ℕ) (nuclei : List (ℝ × Space)) : Particles N where
  mass _ := 1
  potential x := coulomb nuclei x + nuclearRepulsion nuclei
  Allowed := Pauli up

/-- The same particles, with a further condition on their wave function. -/
def Particles.restrict {N : ℕ} (S : Particles N) (P : ((Fin N → Space) → ℝ) → Prop) : Particles N :=
  { S with Allowed := fun ψ => S.Allowed ψ ∧ P ψ }

/-- The same particles, with `V` added to their potential energy. -/
def Particles.perturb {N : ℕ} (S : Particles N) (V : (Fin N → Space) → ℝ) : Particles N :=
  { S with potential := fun x => S.potential x + V x }

/-- The energy levels, by the min-max principle. They are counted from 0, with multiplicity. -/
noncomputable def Particles.level {N : ℕ} (S : Particles N) (k : ℕ) : ℝ :=
  sInf {E | ∃ ψ : Fin (k + 1) → (Fin N → Space) → ℝ, ∀ c : Fin (k + 1) → ℝ, ∑ a, c a ^ 2 = 1 →
    S.IsState (∑ a, c a • ψ a) ∧ S.energy (∑ a, c a • ψ a) ≤ E}

noncomputable def mean {N : ℕ} (f ψ : (Fin N → Space) → ℝ) : ℝ :=
  ∫ x, f x * ψ x ^ 2

/-- The value of `A` in the ground state, or its least value if there are several: the lower limit of
`A ψ` as the energy of `ψ` tends to the lowest. -/
noncomputable def Particles.groundValue {N : ℕ} (S : Particles N) (A : ((Fin N → Space) → ℝ) → ℝ) : ℝ :=
  sSup {a | ∃ ε > 0, ∀ ψ, S.IsState ψ → S.energy ψ ≤ S.groundEnergy + ε → a ≤ A ψ}

/-- The mean of pᵢ · pⱼ, summed over the pairs of electrons. -/
noncomputable def momentumCorrelation {N : ℕ} (ψ : (Fin N → Space) → ℝ) : ℝ :=
  ∫ x, ∑ i, ∑ j ∈ Finset.Iio i, ∑ k,
    fderiv ℝ ψ x (Pi.single i (EuclideanSpace.single k 1)) *
      fderiv ℝ ψ x (Pi.single j (EuclideanSpace.single k 1))

noncomputable def nuclei : List (ℝ × Space) :=
  [(4, !₂[0, 0, -4]), (4, !₂[0, 0, 4])]

noncomputable def quantity : ℝ :=
  (molecule 6 3 nuclei).groundValue momentumCorrelation

def Claim (bound : ℝ) : Prop :=
  bound ≤ quantity
```

No numerical facts are assumed, so `Facts` below is just `True`.

## Proof

Comments that start with `-->` or `/->` are Lean's own output: what is new in the first goal and its hypotheses before the next tactic, apart from very long entries. In them, … is a subterm that hasn't changed since that goal or hypothesis was last shown.

```lean
set_option maxHeartbeats 1000000

noncomputable section
open Filter Topology
abbrev X := Fin 6 → Space
instance : (volume : Measure X).IsAddHaarMeasure := Measure.pi.isAddHaarMeasure _
abbrev e (k : Fin 3) : Space := EuclideanSpace.single k 1
lemma ci {f g : X → ℝ} (h : HasCompactSupport f) (c : Continuous g)
 (z : ∀ x, f x=0 → fderiv ℝ f x=0 → g x=0) : Integrable g :=
 c.integrable_of_hasCompactSupport (HasCompactSupport.intro h fun x hx =>
  z x (image_eq_zero_of_notMem_tsupport hx) (fderiv_of_notMem_tsupport ℝ hx))
def nn (f : X → ℝ) (v : Fin 3 → X) (x : X) := √(∑ k, fderiv ℝ f x (v k)^2)
lemma cs (n d : Fin 3 → ℝ) (h : ∑ k, n k^2  ≤  1) : |∑ k, n k*d k|  ≤  √(∑ k, d k^2) :=
 Real.abs_le_sqrt ((Finset.sum_mul_sq_le_sq_mul_sq _ _ _).trans (mul_le_of_le_one_left (by positivity) h))
lemma ns (y : Space) : ∑ k, y k^2 = ‖y‖^2 := by simp [EuclideanSpace.norm_sq_eq]
lemma reg {G : X → ℝ} (d : ContDiff ℝ 1 G) (c : HasCompactSupport G) (g : ∀ x, 0 ≤ G x)
 (L : X →L[ℝ] Space) (p : Space) (v : Fin 3 → X) (hv : ∀ k, L (v k)=e k) (ε : ℝ) (he : 0<ε) :
 Integrable (fun x => G x*(‖L x-p‖/(‖L x-p‖^2+ε))) ∧
 ∫ x, G x*(‖L x-p‖/(‖L x-p‖^2+ε))  ≤  (∫ x, nn G v x)/2 := by
 have c0 := d.continuous
 --> c0 : Continuous G
 have c1 := d.continuous_fderiv one_ne_zero
 --> c1 : Continuous (fderiv ℝ G)
 let s (x : X) := √(‖L x-p‖^2+ε)
 have sp x : 0 < s x := by positivity
 have s2 x : s x^2=‖L x-p‖^2+ε := Real.sq_sqrt (by positivity)
 let F (k : Fin 3) (x : X) := (L x-p) k*(s x)⁻¹
 have sd : ContDiff ℝ 1 s := (((L.contDiff.sub contDiff_const).norm_sq ℝ).add contDiff_const).sqrt fun x => by positivity
 have fd k : ContDiff ℝ 1 (F k) := ((EuclideanSpace.proj k : Space →L[ℝ] ℝ).contDiff.comp (L.contDiff.sub contDiff_const)).mul (sd.inv fun x => (sp x).ne')
 have df k x : fderiv ℝ (F k) x (v k)=1/s x-(L x-p) k^2/s x^3 := by
  have a := (L.hasFDerivAt (x:=x)).sub_const p
  --> a : HasFDerivAt (fun x => L x - p) L x
  have b : HasFDerivAt s _ x := (a.norm_sq.add_const ε).sqrt (by positivity)
  --> b : HasFDerivAt s ((1 / (2 * √(‖L x - p‖ ^ 2 + ε))) • 2 • (innerSL ℝ) (L x - p) ∘SL L) x
  have h : HasFDerivAt (F k) _ x := ((EuclideanSpace.proj k : Space →L[ℝ] ℝ).hasFDerivAt.comp x a).mul ((hasDerivAt_inv (sp x).ne').comp_hasFDerivAt x b)
  --> h : HasFDerivAt (F k) ((⇑(EuclideanSpace.proj k) ∘ fun x => L x - p) x • -(s x ^ 2)⁻¹ • (1 / (2 * √(‖L x - p‖ ^ 2 + ε))) • 2 • (innerSL ℝ) (L x - p) ∘SL L + (s x)⁻¹ • EuclideanSpace.proj k ∘SL L) x
  rw [h.fderiv, show √(‖L x-p‖^2+ε)=s x from rfl]
  --> ⊢ ((⇑(EuclideanSpace.proj k) ∘ fun x => L x - p) x • -(s x ^ 2)⁻¹ • (1 / (2 * s x)) • 2 • (innerSL ℝ) (L x - p) ∘SL L + (s x)⁻¹ • EuclideanSpace.proj k ∘SL L) (v k) = …
  simp [hv,e,EuclideanSpace.inner_single_right]
  --> ⊢ -(((L x).ofLp k - p.ofLp k) * ((s x ^ 2)⁻¹ * ((s x)⁻¹ * 2⁻¹ * (2 * ((L x).ofLp k - p.ofLp k))))) + (s x)⁻¹ = (s x)⁻¹ - ((L x).ofLp k - p.ofLp k) ^ 2 / s x ^ 3
  ring
 have i1 k : Integrable fun x => fderiv ℝ (F k) x (v k)*G x :=
  ci c (by have := (fd k).continuous_fderiv one_ne_zero; fun_prop) (by intro x a b; /-> k : Fin 3;  x : X;  a : G x = 0;  b : fderiv ℝ G x = 0  ⊢ (fderiv ℝ (F k) x) (v k) * G x = 0 -/ simp [a])
 have i2 k : Integrable fun x => F k x*fderiv ℝ G x (v k) :=
  ci c ((fd k).continuous.mul (by fun_prop)) (by intro x a b; /-> k : Fin 3;  x : X;  a : G x = 0;  b : fderiv ℝ G x = 0  ⊢ F k x * (fderiv ℝ G x) (v k) = 0 -/ simp [b])
 have i3 : Integrable (fun x => G x*(‖L x-p‖/(‖L x-p‖^2+ε))) :=
  ci c (by fun_prop (disch := intro x; positivity)) (by intro x a b; /-> x : X;  a : G x = 0;  b : fderiv ℝ G x = 0  ⊢ G x * (‖L x - p‖ / (‖L x - p‖ ^ 2 + ε)) = 0 -/ simp [a])
 have i4 : Integrable (nn G v) := ci c (by unfold nn; fun_prop) (by intro x a b; /-> x : X;  a : G x = 0;  b : fderiv ℝ G x = 0  ⊢ nn G v x = 0 -/ simp [nn,b])
 let Z k x := fderiv ℝ (F k) x (v k)*G x+F k x*fderiv ℝ G x (v k)
 have iz k : Integrable (Z k) := (i1 k).add (i2 k)
 have z k : ∫ x, Z k x=0 := by
  rw [integral_add (i1 k) (i2 k), integral_mul_fderiv_eq_neg_fderiv_mul_of_integrable (i1 k) (i2 k)
   (ci c ((fd k).continuous.mul c0) (by intro x a b; simp [a])) (fun x _ => (fd k).differentiable one_ne_zero x) (fun x _ => d.differentiable one_ne_zero x)]
  --> ⊢ (∫ (a : X), (fderiv ℝ (F k) a) (v k) * G a) + -∫ (x : X), (fderiv ℝ (F k) x) (v k) * G x = 0
  ring
 have h : ∫ x, (G x*(‖L x-p‖/(‖L x-p‖^2+ε))*2-nn G v x)  ≤  ∫ x, ∑ k, Z k x := by
  refine integral_mono ((i3.mul_const 2).sub i4) (integrable_finset_sum _ fun k _ => iz k) fun x => ?_
  --> x : X  ⊢ G x * (‖L x - p‖ / (‖L x - p‖ ^ 2 + ε)) * 2 - nn G v x ≤ ∑ k, Z k x
  have p0 := sp x
  --> p0 : 0 < s x
  have l : ‖L x-p‖ ≤  s x := Real.le_sqrt_of_sq_le (by linarith)
  have a := (abs_le.1 (cs (F · x) (fun k => fderiv ℝ G x (v k)) (by
   --> ⊢ ∑ k, F k x ^ 2 ≤ 1
   simp only [F,← div_eq_mul_inv,div_pow,← Finset.sum_div,ns]
   --> ⊢ ‖L x - p‖ ^ 2 / s x ^ 2 ≤ 1
   rw [div_le_one (by positivity),s2]; linarith))).1
  --> a : -√(∑ k, (fderiv ℝ G x) (v k) ^ 2) ≤ ∑ k, F k x * (fderiv ℝ G x) (v k)
  have b : ‖L x-p‖/(‖L x-p‖^2+ε)*2  ≤  ∑ k, fderiv ℝ (F k) x (v k) := by
   simp only [df,Finset.sum_sub_distrib,← Finset.sum_div,ns,← s2]
   --> ⊢ ‖L x - p‖ / s x ^ 2 * 2 ≤ (∑ i, 1) / s x - ‖L x - p‖ ^ 2 / s x ^ 3
   norm_num
   --> ⊢ ‖L x - p‖ / s x ^ 2 * 2 ≤ 3 / s x - ‖L x - p‖ ^ 2 / s x ^ 3
   field_simp
   --> ⊢ ‖L x - p‖ * s x * 2 ≤ s x ^ 2 * 3 - ‖L x - p‖ ^ 2
   nlinarith [norm_nonneg (L x-p)]
  simp only [Z,Finset.sum_add_distrib,← Finset.sum_mul,nn]
  --> ⊢ … - √(∑ k, (fderiv ℝ G x) (v k) ^ 2) ≤ (∑ i, (fderiv ℝ (F i) x) (v i)) * G x + ∑ x_1, F x_1 x * (fderiv ℝ G x) (v x_1)
  linarith [mul_le_mul_of_nonneg_left b (g x)]
 rw [integral_sub (i3.mul_const 2) i4,integral_mul_const,integral_finset_sum _ fun k _ => iz k] at h
 --> h : (∫ (a : X), G a * (‖L a - p‖ / (‖L a - p‖ ^ 2 + ε))) * 2 - ∫ (a : X), nn G v a ≤ ∑ i, ∫ (a : X), Z i a
 simp only [z,Finset.sum_const_zero] at h
 --> h : (∫ (a : X), G a * (‖L a - p‖ / (‖L a - p‖ ^ 2 + ε))) * 2 - ∫ (a : X), nn G v a ≤ 0
 exact ⟨i3,by linarith⟩
lemma core {G : X → ℝ} (d : ContDiff ℝ 1 G) (c : HasCompactSupport G) (g : ∀ x, 0 ≤ G x)
 (L : X →L[ℝ] Space) (p : Space) (v : Fin 3 → X) (hv : ∀ k, L (v k)=e k) :
 Integrable (fun x => G x/‖L x-p‖) ∧ ∫ x, G x/‖L x-p‖  ≤  (∫ x, nn G v x)/2 := by
 let f (n : ℕ) x := G x*(‖L x-p‖/(‖L x-p‖^2+1/(n+1)))
 have r (n : ℕ) := reg d c g L p v hv (1/(n+1)) (by positivity)
 --> r : ∀ (n : ℕ), Integrable (fun x => G x * (‖L x - p‖ / (‖L x - p‖ ^ 2 + 1 / (↑n + 1)))) volume ∧ ∫ (x : X), G x * (‖L x - p‖ / (‖L x - p‖ ^ 2 + 1 / (↑n + 1))) ≤ (∫ (x : X), nn G v x) / 2
 have t x : Tendsto (f · x) atTop (𝓝 (G x/‖L x-p‖)) := by
  by_cases h : ‖L x-p‖=0
  --> h : ‖L x - p‖ = 0
  · simp [f,h]
  --> h : ¬‖L x - p‖ = 0
  rw [show G x/‖L x-p‖=G x*(‖L x-p‖/(‖L x-p‖^2+0)) by rw [add_zero]; /-> ⊢ G x / ‖L x - p‖ = G x * (‖L x - p‖ / ‖L x - p‖ ^ 2) -/ field_simp]
  --> ⊢ Tendsto (fun x_1 => f x_1 x) atTop (𝓝 (G x * (‖L x - p‖ / (‖L x - p‖ ^ 2 + 0))))
  exact (tendsto_const_nhds.div (tendsto_one_div_add_atTop_nhds_zero_nat.const_add _) (by positivity)).const_mul _
 have c0 := d.continuous
 --> c0 : Continuous G
 have p0 n x : 0 ≤ f n x := mul_nonneg (g x) (by positivity)
 have m x : Monotone (f · x) := by
  intro a b h; have := g x; dsimp only [f]; /-> a b : ℕ;  h : a ≤ b;  this : 0 ≤ G x  ⊢ G x * (‖L x - p‖ / (‖L x - p‖ ^ 2 + 1 / (↑a + 1))) ≤ G x * (‖L x - p‖ / (‖L x - p‖ ^ 2 + 1 / (↑b + 1))) -/ gcongr
 have i : Integrable (fun x => G x/‖L x-p‖) := by
  refine ⟨(c0.measurable.div (by fun_prop)).aestronglyMeasurable,?_⟩
  --> ⊢ HasFiniteIntegral (fun x => G x / ‖L x - p‖) volume
  rw [hasFiniteIntegral_iff_ofReal (ae_of_all _ fun x => div_nonneg (g x) (norm_nonneg _))]
  --> ⊢ ∫⁻ (a : X), ENNReal.ofReal (G a / ‖L a - p‖) < ⊤
  have := lintegral_tendsto_of_tendsto_of_monotone (μ:=volume) (f:=fun n x => ENNReal.ofReal (f n x)) (fun n => (r n).1.aemeasurable.ennreal_ofReal) (ae_of_all _ fun x a b h => ENNReal.ofReal_le_ofReal (m x h)) (ae_of_all _ fun x => ENNReal.tendsto_ofReal (t x))
  --> this : Tendsto (fun n => ∫⁻ (x : X), ENNReal.ofReal (f n x)) atTop (𝓝 (∫⁻ (x : X), ENNReal.ofReal (G x / ‖L x - p‖)))
  refine lt_of_le_of_lt (le_of_tendsto' this fun n => ?_) (ENNReal.ofReal_lt_top (r:=(∫ x, nn G v x)/2))
  --> n : ℕ  ⊢ ∫⁻ (x : X), ENNReal.ofReal (f n x) ≤ ENNReal.ofReal ((∫ (x : X), nn G v x) / 2)
  rw [← ofReal_integral_eq_lintegral_ofReal (r n).1 (ae_of_all _ (p0 n))]
  --> ⊢ ENNReal.ofReal (∫ (x : X), G x * (‖L x - p‖ / (‖L x - p‖ ^ 2 + 1 / (↑n + 1)))) ≤ …
  exact ENNReal.ofReal_le_ofReal (r n).2
 exact ⟨i,le_of_tendsto' (integral_tendsto_of_tendsto_of_monotone (fun n => (r n).1) i (ae_of_all _ m) (ae_of_all _ t)) fun n => (r n).2⟩
lemma md (x : ℝ) : HasDerivAt (fun x : ℝ => max x 0^2) (2*max x 0) x := …  -- left out, as it's proved elsewhere
lemma mc : ContDiff ℝ 1 (fun x : ℝ => max x 0^2) :=
 contDiff_one_iff_deriv.2 ⟨fun x => (md x).differentiableAt,by rw [funext fun x => (md x).deriv]; fun_prop⟩
def q (a : ℝ) := max (1-a^2*a^2*256⁻¹) 0
lemma q0 (a) : 0 ≤ q a := le_max_right _ _
lemma qz {a : ℝ} (h : 4 ≤ a) : q a=0 := max_eq_right (by have : 16 ≤ a^2 := (by nlinarith); /-> ⊢ 1 - a ^ 2 * a ^ 2 * 256⁻¹ ≤ 0 -/ nlinarith)
def w (a : ℝ) := (1-q a^2)/a+q a*a^3/64
lemma near {a b z : ℝ} (h : 0 ≤ a) (l : a ≤ 4) (t : 8 ≤ a+b) (hz : 2.2 ≤ z) : w a+w b+z*(q a^2+q b^2)^2 ≤ z+0.142 := by
 have hq : q a=1-a^4/256 := by
  unfold q; rw [max_eq_left (by linarith [pow_le_pow_left₀ h l 4])]; /-> ⊢ 1 - a ^ 2 * a ^ 2 * 256⁻¹ = 1 - a ^ 4 / 256 -/ ring
 have p := q0 a
 --> p : 0 ≤ q a
 have q1 : q a ≤ 1 := by linarith [pow_nonneg h 4]
 have u : (1-q a^2)/a=a^3*(1+q a)/256 := by
  rw [hq]; by_cases h : a=0
  --> h : a = 0  ⊢ (1 - (1 - a ^ 4 / 256) ^ 2) / a = a ^ 3 * (1 + (1 - a ^ 4 / 256)) / 256
  · simp [h]
  --> h : ¬a = 0  ⊢ (1 - (1 - a ^ 4 / 256) ^ 2) / a = a ^ 3 * (1 + (1 - a ^ 4 / 256)) / 256
  field_simp; /-> ⊢ 256 ^ 2 - (256 - a ^ 4) ^ 2 = a ^ 4 * (256 + (256 - a ^ 4)) -/ ring
 have b1 : 1/b ≤ 1/(8-a) := one_div_le_one_div_of_le (by linarith) (by linarith)
 have b2 : 1/(8-a) ≤ 1/8+a/64+a^2/256 := by
  rw [div_le_iff₀ (by linarith)]; /-> ⊢ 1 ≤ (1 / 8 + a / 64 + a ^ 2 / 256) * (8 - a) -/ nlinarith [mul_nonneg (sq_nonneg a) (sub_nonneg.2 l)]
 have k : a^3*(1+5*q a)/256+a/64+a^2/256+2.2*(q a^4-1) ≤ 0.017 := by
  have r : q a^4-1= -a^4/256*(1+q a+q a^2+q a^3) := by rw [hq]; /-> ⊢ (1 - a ^ 4 / 256) ^ 4 - 1 = -a ^ 4 / 256 * (1 + (1 - a ^ 4 / 256) + (1 - a ^ 4 / 256) ^ 2 + (1 - a ^ 4 / 256) ^ 3) -/ ring
  rw [r]
  --> ⊢ … + 2.2 * (-a ^ 4 / 256 * (1 + q a + q a ^ 2 + q a ^ 3)) ≤ 17e-3
  have a3 := pow_nonneg h 3
  --> a3 : 0 ≤ a ^ 3
  have a4 := pow_nonneg h 4
  --> a4 : 0 ≤ a ^ 4
  rcases le_total a 1.5 with j|j
  --> j : a ≤ 1.5
  · have y : 0.98 ≤ q a := by linarith [pow_le_pow_left₀ h j 4]
    have y2 : 3.88 ≤ 1+q a+q a^2+q a^3 := by linarith [pow_le_pow_left₀ (by norm_num) y 2,pow_le_pow_left₀ (by norm_num) y 3]
    nlinarith [mul_le_mul_of_nonneg_left y2 a4,mul_le_mul_of_nonneg_left q1 a3,sq_nonneg (a*(a-0.79)),mul_nonneg h (sq_nonneg (a-0.79)),sq_nonneg (a-0.79)]
  --> j : 1.5 ≤ a
  · have y : 2 ≤ 2.2*a*(1+q a+q a^2+q a^3)-(1+5*q a) := by
     have := mul_le_mul_of_nonneg_right j (show 0 ≤ 1+q a+q a^2+q a^3 by positivity)
     --> this : 1.5 * (1 + q a + q a ^ 2 + q a ^ 3) ≤ a * (1 + q a + q a ^ 2 + q a ^ 3)
     linarith [pow_nonneg p 3,sq_nonneg (q a-0.25)]
    linarith [mul_le_mul_of_nonneg_left y a3,mul_le_mul_of_nonneg_left j h,mul_nonneg h (sq_nonneg (a-1.5)),sq_nonneg (a-1.5)]
 unfold w
 --> ⊢ (1 - q a ^ 2) / a + q a * a ^ 3 / 64 + ((1 - q b ^ 2) / b + q b * b ^ 3 / 64) + z * (q a ^ 2 + q b ^ 2) ^ 2 ≤ z + 0.142
 rw [u,qz (a:=b) (by linarith),show (1:ℝ)-0^2=1 by norm_num]
 --> ⊢ a ^ 3 * (1 + q a) / 256 + q a * a ^ 3 / 64 + (1 / b + 0 * b ^ 3 / 64) + z * (q a ^ 2 + 0 ^ 2) ^ 2 ≤ z + 0.142
 linarith [mul_nonneg (sub_nonneg.2 hz) (sub_nonneg.2 (pow_le_one₀ (n:=4) p q1))]
lemma geo {a b z : ℝ} (h : 0 ≤ a) (l : 0 ≤ b) (t : 8 ≤ a+b) (hz : 2.2 ≤ z) : w a+w b+z*(q a^2+q b^2)^2 ≤ z+0.142 := by
 rcases le_total a 4 with i|i
 --> i : a ≤ 4
 · exact near h i t hz
 --> i : 4 ≤ a
 rcases le_total b 4 with j|j
 --> j : b ≤ 4
 · linarith [near (b:=a) l j (by linarith) hz]
 --> j : 4 ≤ b
 unfold w
 --> ⊢ (1 - q a ^ 2) / a + q a * a ^ 3 / 64 + ((1 - q b ^ 2) / b + q b * b ^ 3 / 64) + z * (q a ^ 2 + q b ^ 2) ^ 2 ≤ z + 0.142
 rw [qz i,qz j,show (1:ℝ)-0^2=1 by norm_num]
 --> ⊢ 1 / a + 0 * a ^ 3 / 64 + (1 / b + 0 * b ^ 3 / 64) + z * (0 ^ 2 + 0 ^ 2) ^ 2 ≤ z + 0.142
 linarith [one_div_le_one_div_of_le (by norm_num) i,one_div_le_one_div_of_le (by norm_num) j]
def NP (f : X → ℝ) := Integrable f ∧ ∫ x, f x ≤ 0
lemma NP.add {f g} (a : NP f) (b : NP g) : NP fun x => f x+g x :=
 ⟨a.1.add b.1,by rw [integral_add a.1 b.1]; /-> ⊢ (∫ (a : X), f a) + ∫ (a : X), g a ≤ 0 -/ linarith [a.2,b.2]⟩
def Y (a f n : ℝ) := q a^2*f^2/a-(q a^2*|f| *n+q a*a^3/64*f^2)
lemma loc {f : X → ℝ} (d : ContDiff ℝ 1 f) (c : HasCompactSupport f) (i : Fin 6) (p : Space)
 (v : Fin 3 → X) (hv : ∀ k, v k i=e k) : NP fun x => Y ‖x i-p‖ (f x) (nn f v x) := by
 let L : X →L[ℝ] Space := ContinuousLinearMap.proj i
 let G (x : X) := q ‖x i-p‖^2*f x^2
 have r : ContDiff ℝ 1 fun x => ‖L x-p‖^2 := (L.contDiff.sub contDiff_const).norm_sq ℝ
 have gd : ContDiff ℝ 1 G := (mc.comp (contDiff_const.sub ((r.mul r).mul contDiff_const))).mul (d.pow 2)
 obtain ⟨a,b⟩ := core gd (c.mono (by intro x h z; simp [G,z] at h)) (fun x => by positivity) L p v hv
 --> a : Integrable (fun x => G x / ‖L x - p‖) volume
 --> b : ∫ (x : X), G x / ‖L x - p‖ ≤ (∫ (x : X), nn G v x) / 2
 have c0 := d.continuous
 --> c0 : Continuous f
 have c1 := d.continuous_fderiv one_ne_zero
 --> c1 : Continuous (fderiv ℝ f)
 have j : Integrable fun x : X => q ‖x i-p‖^2*|f x| *nn f v x+q ‖x i-p‖*‖x i-p‖^3/64*f x^2 :=
  ci c (by unfold q nn; fun_prop) (by intro x a b; /-> x : X;  a : f x = 0;  b : fderiv ℝ f x = 0  ⊢ q ‖x i - p‖ ^ 2 * |f x| * nn f v x + q ‖x i - p‖ * ‖x i - p‖ ^ 3 / 64 * f x ^ 2 = 0 -/ simp [a])
 refine ⟨a.sub j,(integral_sub a j).trans_le (sub_nonpos.2 (b.trans ?_))⟩
 --> ⊢ (∫ (x : X), nn G v x) / 2 ≤ ∫ (a : X), q ‖a i - p‖ ^ 2 * |f a| * nn f v a + q ‖a i - p‖ * ‖a i - p‖ ^ 3 / 64 * f a ^ 2
 rw [← integral_div]
 --> ⊢ ∫ (a : X), nn G v a / 2 ≤ …
 refine integral_mono_of_nonneg (ae_of_all _ fun x => by dsimp [nn]; positivity) j (ae_of_all _ fun x => ?_)
 --> x : X  ⊢ (fun a => nn G v a / 2) x ≤ (fun a => …) x
 let D (g : X → ℝ) : Space := WithLp.toLp 2 fun k => fderiv ℝ g x (v k)
 have n g : nn g v x=‖D g‖ := by simp [nn,D,EuclideanSpace.norm_eq]
 have u := ((L.hasFDerivAt (x:=x)).sub_const p).norm_sq
 --> u : HasFDerivAt (fun x => ‖L x - p‖ ^ 2) (2 • (innerSL ℝ) (L x - p) ∘SL L) x
 have h0 := ((md _).comp_hasFDerivAt x (((u.mul u).mul_const (256⁻¹:ℝ)).const_sub 1)).mul ((d.differentiable one_ne_zero x).hasFDerivAt.pow 2)
 have h : fderiv ℝ G x = _ := h0.fderiv
 --> h : fderiv ℝ G x = ((fun x => max x 0 ^ 2) ∘ fun x => 1 - ((fun x => ‖L x - p‖ ^ 2) * fun x => ‖L x - p‖ ^ 2) x * 256⁻¹) x • (2 • f x ^ (2 - 1)) • fderiv ℝ f x + f x ^ 2 • (2 * max (1 - ((fun x => ‖L x - p‖ ^ 2) * fun x => ‖L x - p‖ ^ 2) x * 256⁻¹) 0) • -(256⁻¹ • (‖L x - p‖ ^ 2 • 2 • (innerSL ℝ) (L x - p) ∘SL L + ‖L x - p‖ ^ 2 • 2 • (innerSL ℝ) (L x - p) ∘SL L))
 have k : D G=(2*q ‖x i-p‖^2*f x) • D f-(q ‖x i-p‖*‖x i-p‖^2/32*f x^2) • (x i-p) := by
  ext k
  --> k : Fin 3  ⊢ (D G).ofLp k = ((2 * q ‖x i - p‖ ^ 2 * f x) • D f - …).ofLp k
  simp [D,h,L,hv,e,EuclideanSpace.inner_single_right,q]
  ring
 have t := (congrArg norm k).trans_le (norm_sub_le _ _)
 --> t : ‖D G‖ ≤ ‖(2 * q ‖x i - p‖ ^ 2 * f x) • D f‖ + ‖(q ‖x i - p‖ * ‖x i - p‖ ^ 2 / 32 * f x ^ 2) • (x i - p)‖
 simp [norm_smul,abs_of_nonneg (q0 _)] at t
 --> t : ‖D G‖ ≤ 2 * q ‖x i - p‖ ^ 2 * |f x| * ‖D f‖ + q ‖x i - p‖ * ‖x i - p‖ ^ 2 / 32 * f x ^ 2 * ‖x i - p‖
 simp only [n]; /-> ⊢ ‖D G‖ / 2 ≤ q ‖x i - p‖ ^ 2 * |f x| * ‖D f‖ + q ‖x i - p‖ * ‖x i - p‖ ^ 3 / 64 * f x ^ 2 -/ linarith
def pa : Space := !₂[0,0,-4]
def pb : Space := !₂[0,0,4]
lemma pt (y : Space) (f n z : ℝ) (hz : 2.2 ≤ z) :
 (1/‖y-pa‖+1/‖y-pb‖)*f^2-(z+0.142)*f^2-n^2/(4*z)  ≤  Y ‖y-pa‖ f n+Y ‖y-pb‖ f n := by
 have t : 8 ≤ ‖y-pa‖+‖y-pb‖ := by
  have a : |y 2- -4| ≤ ‖y-pa‖ := PiLp.norm_apply_le (y-pa) 2
  have b : |y 2-4| ≤ ‖y-pb‖ := PiLp.norm_apply_le (y-pb) 2
  linarith [(abs_le.1 a).2,(abs_le.1 b).1]
 have g := mul_le_mul_of_nonneg_right (geo (norm_nonneg _) (norm_nonneg _) t hz) (sq_nonneg f)
 --> g : (w ‖y - pa‖ + w ‖y - pb‖ + z * (q ‖y - pa‖ ^ 2 + q ‖y - pb‖ ^ 2) ^ 2) * f ^ 2 ≤ (z + 0.142) * f ^ 2
 have k (h : ℝ) : h*|f| *n-z*h^2*f^2 ≤ n^2/(4*z) := by
  rw [le_div_iff₀ (by linarith),← sq_abs f]; /-> ⊢ (h * |f| * n - z * h ^ 2 * |f| ^ 2) * (4 * z) ≤ n ^ 2 -/ linarith [sq_nonneg (n-2*z*h*|f|)]
 unfold w at g; unfold Y
 --> g : ((1 - q ‖y - pa‖ ^ 2) / ‖y - pa‖ + q ‖y - pa‖ * ‖y - pa‖ ^ 3 / 64 + ((1 - q ‖y - pb‖ ^ 2) / ‖y - pb‖ + q ‖y - pb‖ * ‖y - pb‖ ^ 3 / 64) + …) * f ^ 2 ≤ (z + 0.142) * f ^ 2
 --> ⊢ … ≤ q ‖y - pa‖ ^ 2 * f ^ 2 / ‖y - pa‖ - (q ‖y - pa‖ ^ 2 * |f| * n + q ‖y - pa‖ * ‖y - pa‖ ^ 3 / 64 * f ^ 2) + (q ‖y - pb‖ ^ 2 * f ^ 2 / ‖y - pb‖ - (q ‖y - pb‖ ^ 2 * |f| * n + q ‖y - pb‖ * ‖y - pb‖ ^ 3 / 64 * f ^ 2))
 linear_combination g+k (q ‖y-pa‖^2+q ‖y-pb‖^2)
abbrev S := molecule 6 3 nuclei
abbrev K (f : X → ℝ) := kinetic (fun _ => 1) f
def R (f : X → ℝ) (x : X) := ∑ i, ∑ j ∈ Finset.Iio i, f x^2/‖x i-x j‖
def W (f : X → ℝ) (x : X) := ∑ i, (1/‖x i-pa‖+1/‖x i-pb‖)*f x^2
lemma en {f} (h : S.IsState f) : Integrable (K f) ∧ Integrable (W f) ∧ Integrable (fun x => f x^2) ∧
 S.energy f=(∫ x, K f x)+(∫ x, R f x)-4*(∫ x, W f x)+2 := by
 have d : ContDiff ℝ 1 f := h.1.of_le (by simp)
 have c := h.2.1
 --> c : HasCompactSupport f
 have c1 := d.continuous_fderiv one_ne_zero
 --> c1 : Continuous (fderiv ℝ f)
 have k : Integrable (K f) := ci c (by unfold K kinetic; fun_prop) (by intro x a b; /-> x : X;  a : f x = 0;  b : fderiv ℝ f x = 0  ⊢ K f x = 0 -/ simp [kinetic,b])
 have n : Integrable (fun x => f x^2) := ci c (d.continuous.pow 2) (by intro x a b; /-> x : X;  a : f x = 0;  b : fderiv ℝ f x = 0  ⊢ f x ^ 2 = 0 -/ simp [a])
 have C := core (d.pow 2) (c.mono (by intro x h z; simp [z] at h)) (fun x => sq_nonneg _)
 --> C : ∀ (L : X →L[ℝ] Space) (p : Space) (v : Fin 3 → X), (∀ (k : Fin 3), L (v k) = e k) → Integrable (fun x => f x ^ 2 / ‖L x - p‖) volume ∧ ∫ (x : X), f x ^ 2 / ‖L x - p‖ ≤ (∫ (x : X), nn (fun x => f x ^ 2) v x) / 2
 have a (i : Fin 6) (p : Space) : Integrable fun x : X => f x^2/‖x i-p‖ :=
  (C (.proj i) p (fun k => Pi.single i (e k)) (by simp)).1
 have w : Integrable (W f) := integrable_finset_sum _ fun i _ => ((a i pa).add (a i pb)).congr (ae_of_all _ fun x => by dsimp; /-> i : Fin 6;  x✝ : i ∈ Finset.univ;  x : X  ⊢ f x ^ 2 / ‖x i - pa‖ + f x ^ 2 / ‖x i - pb‖ = (1 / ‖x i - pa‖ + 1 / ‖x i - pb‖) * f x ^ 2 -/ ring)
 have r : Integrable (R f) := integrable_finset_sum _ fun i _ => integrable_finset_sum _ fun j hj => by
  --> i : Fin 6;  x✝ : i ∈ Finset.univ;  j : Fin 6;  hj : j ∈ Finset.Iio i
  --> ⊢ Integrable (fun a => f a ^ 2 / ‖a i - a j‖) volume
  simpa using (C ((.proj i : X →L[ℝ] Space)-(.proj j : X →L[ℝ] Space)) 0 (fun k => Pi.single i (e k)) (by simp [(Finset.mem_Iio.1 hj).ne])).1
 have N : nuclei=[(4,pa),(4,pb)] := rfl
 have D : ‖pa-pb‖=8 := by
  rw [← sq_eq_sq₀ (norm_nonneg _) (by norm_num),← ns]; simp [pa,pb,Fin.sum_univ_three]; /-> ⊢ (-4 - 4) ^ 2 = 8 ^ 2 -/ norm_num
 have E : S.energy f=∫ x, (K f x+R f x-4*W f x+2*f x^2) := by
  refine integral_congr_ae (ae_of_all _ fun x => ?_)
  --> x : Fin 6 → Space  ⊢ (fun x => kinetic S.mass f x + S.potential x * f x ^ 2) x = (fun x => …) x
  have : R f x=(∑ i, ∑ j ∈ Finset.Iio i, ‖x i-x j‖⁻¹)*f x^2 := by simp only [R,Finset.sum_mul,div_eq_inv_mul]
  simp [this,S,molecule,coulomb,N,nuclearRepulsion,D,W,K,Fin.sum_univ_six]
  ring
 refine ⟨k,w,n,?_⟩
 --> ⊢ S.energy f = (((∫ (x : Fin 6 → Space), K f x) + ∫ (x : X), R f x) - 4 * ∫ (x : X), W f x) + 2
 rw [E,integral_add,integral_sub,integral_add k r,integral_const_mul,integral_const_mul,h.2.2.2,mul_one]
 --> ⊢ Integrable (fun a => K f a + R f a) volume
 exacts [k.add r,w.const_mul _,(k.add r).sub (w.const_mul _),n.const_mul _]
lemma key {f} (h : S.IsState f) (t z : ℝ) (hz : 2.2 ≤ z) :
 (∫ x, W f x)-6*(z+0.142)-(1+5*t^2)/(2*z)*(∫ x, K f x)-(t+2*t^2)/z*momentumCorrelation f ≤ 0 := by
 have d : ContDiff ℝ 1 f := h.1.of_le (by simp)
 have c := h.2.1
 --> c : HasCompactSupport f
 have c1 := d.continuous_fderiv one_ne_zero
 --> c1 : Continuous (fderiv ℝ f)
 obtain ⟨k,w,n,-⟩ := en h
 --> k : Integrable (K f) volume;  w : Integrable (W f) volume;  n : Integrable (fun x => f x ^ 2) volume
 let b (i : Fin 6) (k : Fin 3) : X := Pi.single i (e k)
 let v i k : X := (1-t) • b i k+t • ∑ j, b j k
 have hv i k : v i k i=e k := by simp [v,b,Finset.sum_apply,← add_smul]
 have l i := (loc d c i pa (v i) (hv i)).add (loc d c i pb (v i) (hv i))
 --> l : ∀ (i : Fin 6), NP fun x => Y ‖x i - pa‖ (f x) (nn f (v i) x) + Y ‖x i - pb‖ (f x) (nn f (v i) x)
 let A x := ∑ i, ∑ j ∈ Finset.Iio i, ∑ k, fderiv ℝ f x (b i k)*fderiv ℝ f x (b j k)
 have a : Integrable A := ci c (by fun_prop) (by intro x a b; /-> x : X;  a : f x = 0;  b : fderiv ℝ f x = 0  ⊢ A x = 0 -/ simp [A,b])
 have j1 := w.sub' (n.const_mul (6*(z+0.142)))
 --> j1 : Integrable (fun a => W f a - 6 * (z + 0.142) * f a ^ 2) volume
 have j2 := j1.sub' (k.const_mul ((1+5*t^2)/(2*z)))
 --> j2 : Integrable (fun a => W f a - 6 * (z + 0.142) * f a ^ 2 - (1 + 5 * t ^ 2) / (2 * z) * K f a) volume
 have j3 := j2.sub' (a.const_mul ((t+2*t^2)/z))
 --> j3 : Integrable (fun a => W f a - 6 * (z + 0.142) * f a ^ 2 - (1 + 5 * t ^ 2) / (2 * z) * K f a - (t + 2 * t ^ 2) / z * A a) volume
 have m : ∫ x, (W f x-6*(z+0.142)*f x^2-(1+5*t^2)/(2*z)*K f x-(t+2*t^2)/z*A x)  ≤  _ := integral_mono j3 (integrable_finset_sum Finset.univ fun i _ => (l i).1) (fun x => by
  --> x : X
  --> ⊢ W f x - 6 * (z + 0.142) * f x ^ 2 - (1 + 5 * t ^ 2) / (2 * z) * K f x - (t + 2 * t ^ 2) / z * A x ≤ ∑ i, (Y ‖x i - pa‖ (f x) (nn f (v i) x) + Y ‖x i - pb‖ (f x) (nn f (v i) x))
  refine le_trans (le_of_eq ?_) (Finset.sum_le_sum fun i _ => pt (x i) (f x) (nn f (v i) x) z hz)
  --> ⊢ … = ∑ i, ((1 / ‖x i - pa‖ + 1 / ‖x i - pb‖) * f x ^ 2 - (z + 0.142) * f x ^ 2 - nn f (v i) x ^ 2 / (4 * z))
  have s i : nn f (v i) x^2=∑ k, fderiv ℝ f x (v i k)^2 := Real.sq_sqrt (by positivity)
  have I (i : Fin 6) : Finset.Iio i=Finset.univ.filter (fun j => j < i) := by ext; /-> ⊢ a✝ ∈ Finset.Iio i ↔ a✝ ∈ {j | j < i} -/ simp
  have kk : K f x=∑ i, ∑ k, fderiv ℝ f x (b i k)^2/(2*1) := rfl
  simp only [s,kk,A,I,Finset.sum_filter,W]
  --> ⊢ (∑ i, … - 6 * (z + 0.142) * f x ^ 2 - (1 + 5 * t ^ 2) / (2 * z) * ∑ i, ∑ k, (fderiv ℝ f x) (b i k) ^ 2 / (2 * 1) - (t + 2 * t ^ 2) / z * ∑ x_1, ∑ a, if a < x_1 then ∑ k, (fderiv ℝ f x) (b x_1 k) * (fderiv ℝ f x) (b a k) else 0) = ∑ x_1, ((1 / ‖x x_1 - pa‖ + 1 / ‖x x_1 - pb‖) * f x ^ 2 - (z + 0.142) * f x ^ 2 - (∑ k, (fderiv ℝ f x) (v x_1 k) ^ 2) / (4 * z))
  simp [v,Fin.sum_univ_six,Fin.sum_univ_three]
  ring)
 --> m : ∫ (x : X), W f x - 6 * (z + 0.142) * f x ^ 2 - (1 + 5 * t ^ 2) / (2 * z) * K f x - (t + 2 * t ^ 2) / z * A x ≤ ∫ (x : X), ∑ i, (Y ‖x i - pa‖ (f x) (nn f (v i) x) + Y ‖x i - pb‖ (f x) (nn f (v i) x))
 rw [integral_finset_sum _ fun i _ => (l i).1] at m
 --> m : … ≤ ∑ i, ∫ (a : X), Y ‖a i - pa‖ (f a) (nn f (v i) a) + Y ‖a i - pb‖ (f a) (nn f (v i) a)
 have m := m.trans (Finset.sum_nonpos fun i _ => (l i).2)
 --> m : ∫ (x : X), W f x - 6 * (z + 0.142) * f x ^ 2 - (1 + 5 * t ^ 2) / (2 * z) * K f x - (t + 2 * t ^ 2) / z * A x ≤ 0
 rw [integral_sub,integral_sub,integral_sub,integral_const_mul,integral_const_mul,integral_const_mul,h.2.2.2,mul_one] at m
 --> m : ((∫ (a : X), W f a) - 6 * (z + 0.142) - (1 + 5 * t ^ 2) / (2 * z) * ∫ (a : X), K f a) - (t + 2 * t ^ 2) / z * ∫ (a : X), A a ≤ 0
 exacts [m,w,n.const_mul _,j1,k.const_mul _,j2,a.const_mul _]
def V (x : X) := (x 0 0-x 1 0)*(x 0 0-x 2 0)*(x 1 0-x 2 0)*((x 3 0-x 4 0)*(x 3 0-x 5 0)*(x 4 0-x 5 0))
lemma vp : Pauli 3 V := by
 intro i j a b x
 fin_cases i <;> fin_cases j <;> simp at a b <;> simp only [V,Function.comp,Equiv.swap_apply_def] <;> apply eq_neg_of_add_eq_zero_left <;> simp <;> ring
lemma ex : ∃ f, S.IsState f := …  -- left out, as it's proved elsewhere
lemma sc {f} (h : S.IsState f) (s : ℝ) (p : 0 < s) : ∃ g, S.IsState g ∧ S.energy g ≤ s^2*(∫ x, K f x)+s*(∫ x, R f x)+2 := by
 let g (x : X) := s^9*f (s • x)
 have I (u v : X → ℝ) (a : ℝ) (H : ∀ x, v x=a*s^18*u (s • x)) : ∫ x, v x=a*∫ x, u x := by
  have : Module.finrank ℝ X=18 := by simp [Module.finrank_pi_fintype]
  simp only [H]
  --> ⊢ ∫ (x : X), a * s ^ 18 * u (s • x) = a * ∫ (x : X), u x
  rw [integral_const_mul,Measure.integral_comp_smul_of_nonneg volume u s (hR:=p.le),this,smul_eq_mul]; /-> ⊢ a * s ^ 18 * ((s ^ 18)⁻¹ * ∫ (x : X), u x) = a * ∫ (x : X), u x -/ field_simp
 have G : S.IsState g := by
  refine ⟨contDiff_const.mul (h.1.comp (by fun_prop)),(h.2.1.comp_smul p.ne').mul_left,fun i j a b x => ?_,?_⟩
  --> i j : Fin 6;  a : i ≠ j;  b : ↑i < 3 ↔ ↑j < 3;  x : Fin 6 → Space  ⊢ g (x ∘ ⇑(Equiv.swap i j)) = -g x
  · exact (congrArg (s^9*·) (h.2.2.1 i j a b (s • x))).trans (mul_neg _ _)
  --> ⊢ ∫ (x : Fin 6 → Space), g x ^ 2 = 1
  · rw [I (fun x => f x^2) _ 1 (fun x => by simp only [g]; ring),h.2.2.2,mul_one]
 have D x v : fderiv ℝ g x v=s^10*fderiv ℝ f (s • x) v := by
  have a := ((h.1.differentiable (by simp) (s • x)).hasFDerivAt.comp x ((hasFDerivAt_id (𝕜:=ℝ) x).const_smul s)).const_mul (s^9)
  --> a : HasFDerivAt (fun y => s ^ 9 * (f ∘ HSMul.hSMul s) y) (s ^ 9 • fderiv ℝ f (s • x) ∘SL (s • ContinuousLinearMap.id ℝ X)) x
  have b : fderiv ℝ g x=_ := a.fderiv
  --> b : fderiv ℝ g x = s ^ 9 • fderiv ℝ f (s • x) ∘SL (s • ContinuousLinearMap.id ℝ X)
  rw [b]; simp; /-> ⊢ s ^ 9 * (s * (fderiv ℝ f (s • x)) v) = s ^ 10 * (fderiv ℝ f (s • x)) v -/ ring
 refine ⟨g,G,?_⟩
 --> ⊢ S.energy g ≤ ((s ^ 2 * ∫ (x : Fin 6 → Space), K f x) + s * ∫ (x : X), R f x) + 2
 rw [(en G).2.2.2,I (K f) (K g) (s^2),I (R f) (R g) s]
 --> ⊢ (((s ^ 2 * ∫ (x : X), K f x) + s * ∫ (x : X), R f x) - 4 * ∫ (x : X), W g x) + 2 ≤ …
 · have : 0 ≤ ∫ x, W g x := integral_nonneg fun x => by dsimp [W]; /-> x : X  ⊢ 0 ≤ ∑ i, (1 / ‖x i - pa‖ + 1 / ‖x i - pb‖) * g x ^ 2 -/ positivity
   linarith
 --> ⊢ ∀ (x : X), R g x = s * s ^ 18 * R f (s • x)
 · intro x; simp only [R,Finset.mul_sum]
   --> x : X
   --> ⊢ ∑ i, ∑ j < i, g x ^ 2 / ‖x i - x j‖ = ∑ x_1, ∑ i < x_1, s * s ^ 18 * (f (s • x) ^ 2 / ‖(s • x) x_1 - (s • x) i‖)
   refine Finset.sum_congr rfl fun i _ => Finset.sum_congr rfl fun j _ => ?_
   --> i : Fin 6;  x✝¹ : i ∈ Finset.univ;  j : Fin 6;  x✝ : j ∈ Finset.Iio i
   --> ⊢ g x ^ 2 / ‖x i - x j‖ = s * s ^ 18 * (f (s • x) ^ 2 / ‖(s • x) i - (s • x) j‖)
   simp only [g,Pi.smul_apply,← smul_sub,norm_smul,Real.norm_of_nonneg p.le]; /-> ⊢ (s ^ 9 * f (s • x)) ^ 2 / ‖x i - x j‖ = s * s ^ 18 * (f (s • x) ^ 2 / (s * ‖x i - x j‖)) -/ field_simp
 --> ⊢ ∀ (x : X), K g x = s ^ 2 * s ^ 18 * K f (s • x)
 · intro x; simp only [K,kinetic,D,Finset.mul_sum]
   --> x : X
   --> ⊢ ∑ x_1, ∑ x_2, (s ^ 10 * (fderiv ℝ f (s • x)) (Pi.single x_1 (EuclideanSpace.single x_2 1))) ^ 2 / (2 * 1) = ∑ x_1, ∑ i, s ^ 2 * s ^ 18 * ((fderiv ℝ f (s • x)) (Pi.single x_1 (EuclideanSpace.single i 1)) ^ 2 / (2 * 1))
   exact Finset.sum_congr rfl fun i _ => Finset.sum_congr rfl fun j _ => by ring
lemma ge2 : S.groundEnergy ≤ 2 := …  -- left out, as it's proved elsewhere
lemma bd {f} (h : S.IsState f) (l : S.energy f ≤ S.groundEnergy+0.000001) : -109.305 ≤ momentumCorrelation f ∧ momentumCorrelation f ≤ 297.568-0.0001 := by
 have a := key h (0.3339) 3.11489210 (by norm_num)
 --> a : ((∫ (x : X), W f x) - 6 * (3.11489210 + 0.142) - (1 + 5 * 0.3339 ^ 2) / (2 * 3.11489210) * ∫ (x : Fin 6 → Space), K f x) - (0.3339 + 2 * 0.3339 ^ 2) / 3.11489210 * momentumCorrelation f ≤ 0
 have b := key h (-0.1694) 2.28696360 (by norm_num)
 --> b : ((∫ (x : X), W f x) - 6 * (2.28696360 + 0.142) - (1 + 5 * (-0.1694) ^ 2) / (2 * 2.28696360) * ∫ (x : Fin 6 → Space), K f x) - (-0.1694 + 2 * (-0.1694) ^ 2) / 2.28696360 * momentumCorrelation f ≤ 0
 have r : 0 ≤ ∫ x, R f x := integral_nonneg fun x => by dsimp [R]; /-> x : X  ⊢ 0 ≤ ∑ i, ∑ j < i, f x ^ 2 / ‖x i - x j‖ -/ positivity
 have k : 0 ≤ ∫ x, K f x := integral_nonneg fun x => by dsimp [K,kinetic]; /-> x : Fin 6 → Space  ⊢ 0 ≤ ∑ i, ∑ k, (fderiv ℝ f x) (Pi.single i (EuclideanSpace.single k 1)) ^ 2 / (2 * 1) -/ positivity
 have E := (en h).2.2.2
 --> E : S.energy f = (((∫ (x : Fin 6 → Space), K f x) + ∫ (x : X), R f x) - 4 * ∫ (x : X), W f x) + 2
 norm_num at a b
 --> a : ∫ (x : X), W f x ≤ (27843921 / 155744605 * momentumCorrelation f + 1 / 4 * ∫ (x : Fin 6 → Space), K f x) + 97706763 / 5000000
 --> b : ((∫ (x : X), W f x) - 18217227 / 1250000 - 1 / 4 * ∫ (x : Fin 6 → Space), K f x) + 466697 / 9529015 * momentumCorrelation f ≤ 0
 constructor <;> linarith [ge2]
theorem main : Facts → Claim (-109.305) ∧ ¬Claim (297.568) := by
 intro _
 --> a✝ : Facts
 let T := {a | ∃ ε>0, ∀ f, S.IsState f → S.energy f ≤ S.groundEnergy+ε → a ≤ momentumCorrelation f}
 have m : (-109.305:ℝ)∈T := ⟨0.000001,by norm_num,fun f h l => (bd h l).1⟩
 have u : ∀ a∈T, a ≤ 297.568-0.0001 := by
  rintro a ⟨ε,p,H⟩
  --> a ε : ℝ;  p : ε > 0
  --> H : ∀ (f : (Fin 6 → Space) → ℝ), S.IsState f → S.energy f ≤ S.groundEnergy + ε → a ≤ momentumCorrelation f
  obtain ⟨g,G⟩ := ex
  --> g : (Fin 6 → Space) → ℝ;  G : S.IsState g
  obtain ⟨_,⟨f,h,rfl⟩,l⟩ := Real.lt_sInf_add_pos (s:=S.energy '' {f | S.IsState f}) ⟨_,g,G,rfl⟩ (lt_min p (show (0:ℝ)<0.000001 by norm_num))
  --> f : (Fin 6 → Space) → ℝ;  h : f ∈ {f | S.IsState f}
  --> l : S.energy f < sInf (S.energy '' {f | S.IsState f}) + min ε 1e-6
  change _<S.groundEnergy+_ at l
  --> l : S.energy f < S.groundEnergy + min ε 1e-6
  exact (H f h (by linarith [min_le_left ε 0.000001])).trans (bd h (by linarith [min_le_right ε 0.000001])).2
 refine ⟨le_csSup ⟨_,u⟩ m,fun h => ?_⟩
 --> h : Claim 297.568  ⊢ False
 have := le_trans h (csSup_le ⟨_,m⟩ u)
 --> this : 297.568 ≤ 297.568 - 1e-4
 norm_num at this
```
